# Isotope shift of Ga²⁴⁺: bounds proved in Lean

## Problem

I want rigorous lower and upper bounds on the mass shift of the ground-state energy of the gallium ion Ga²⁴⁺, in hartree: the energy of seven electrons with the gallium-69 nucleus, less that with the gallium-71 nucleus. A nucleus of finite mass moves. The Hamiltonian is the nonrelativistic Coulomb one for point charges, with no other interaction. The Lean file below gives the masses, in electron masses. Any total spin is allowed: the file shares identical particles evenly among their spin projections, which loses no energy level.

## Result

The exact value is between 0 and 0.00245342.

## The claim in Lean 4

```lean
import Mathlib

open MeasureTheory

abbrev Space := EuclideanSpace ℝ (Fin 3)

/-- `N` quantum particles: their masses, their potential energy, and a condition on their wave function. -/
structure Particles (N : ℕ) where
  mass : Fin N → ℝ
  potential : (Fin N → Space) → ℝ
  Allowed : ((Fin N → Space) → ℝ) → Prop

def Particles.IsState {N : ℕ} (S : Particles N) (ψ : (Fin N → Space) → ℝ) : Prop :=
  ContDiff ℝ (⊤ : ℕ∞) ψ ∧ HasCompactSupport ψ ∧ S.Allowed ψ ∧ ∫ x, ψ x ^ 2 = 1

noncomputable def kinetic {N : ℕ} (mass : Fin N → ℝ) (ψ : (Fin N → Space) → ℝ)
    (x : Fin N → Space) : ℝ :=
  ∑ i, ∑ k, fderiv ℝ ψ x (Pi.single i (EuclideanSpace.single k 1)) ^ 2 / (2 * mass i)

noncomputable def Particles.energy {N : ℕ} (S : Particles N) (ψ : (Fin N → Space) → ℝ) : ℝ :=
  ∫ x, (kinetic S.mass ψ x + S.potential x * ψ x ^ 2)

noncomputable def Particles.groundEnergy {N : ℕ} (S : Particles N) : ℝ :=
  sInf (S.energy '' {ψ | S.IsState ψ})

/-- The Pauli principle for electrons, of which the first `up` have spin up and the rest spin down. -/
def Pauli {N : ℕ} (up : ℕ) (ψ : (Fin N → Space) → ℝ) : Prop :=
  ∀ i j : Fin N, i ≠ j → (i.val < up ↔ j.val < up) → ∀ x, ψ (x ∘ Equiv.swap i j) = -ψ x

/-- The Coulomb energy of electrons at `x`, among nuclei given as (charge, position). -/
noncomputable def coulomb {N : ℕ} (nuclei : List (ℝ × Space)) (x : Fin N → Space) : ℝ :=
  ∑ i, ((∑ j ∈ Finset.Iio i, 1 / ‖x i - x j‖) - (nuclei.map fun n => n.1 / ‖x i - n.2‖).sum)

/-- The Coulomb repulsion of the nuclei, with each pair counted once. -/
noncomputable def nuclearRepulsion : List (ℝ × Space) → ℝ
  | [] => 0
  | n :: rest => (rest.map fun m => n.1 * m.1 / ‖n.2 - m.2‖).sum + nuclearRepulsion rest

/-- `N` electrons, `up` of them with spin up, among fixed nuclei. -/
noncomputable def molecule (N up : ℕ) (nuclei : List (ℝ × Space)) : Particles N where
  mass _ := 1
  potential x := coulomb nuclei x + nuclearRepulsion nuclei
  Allowed := Pauli up

/-- The same particles, with a further condition on their wave function. -/
def Particles.restrict {N : ℕ} (S : Particles N) (P : ((Fin N → Space) → ℝ) → Prop) : Particles N :=
  { S with Allowed := fun ψ => S.Allowed ψ ∧ P ψ }

/-- The same particles, with `V` added to their potential energy. -/
def Particles.perturb {N : ℕ} (S : Particles N) (V : (Fin N → Space) → ℝ) : Particles N :=
  { S with potential := fun x => S.potential x + V x }

/-- The energy levels, by the min-max principle. They are counted from 0, with multiplicity. -/
noncomputable def Particles.level {N : ℕ} (S : Particles N) (k : ℕ) : ℝ :=
  sInf {E | ∃ ψ : Fin (k + 1) → (Fin N → Space) → ℝ, ∀ c : Fin (k + 1) → ℝ, ∑ a, c a ^ 2 = 1 →
    S.IsState (∑ a, c a • ψ a) ∧ S.energy (∑ a, c a • ψ a) ≤ E}

noncomputable def mean {N : ℕ} (f ψ : (Fin N → Space) → ℝ) : ℝ :=
  ∫ x, f x * ψ x ^ 2

/-- The value of `A` in the ground state, or its least value if there are several: the lower limit of
`A ψ` as the energy of `ψ` tends to the lowest. -/
noncomputable def Particles.groundValue {N : ℕ} (S : Particles N) (A : ((Fin N → Space) → ℝ) → ℝ) : ℝ :=
  sSup {a | ∃ ε > 0, ∀ ψ, S.IsState ψ → S.energy ψ ≤ S.groundEnergy + ε → a ≤ A ψ}

/-- Moving point charges, among any fixed nuclei. Particles with the same label are identical and have
the same spin projection. They are bosons if that label is in `bosons`, and otherwise fermions. -/
noncomputable def moving (N : ℕ) (mass charge : Fin N → ℝ) (label : Fin N → ℕ) (bosons : List ℕ)
    (fixed : List (ℝ × Space)) : Particles N where
  mass := mass
  potential x := (∑ i, ((∑ j ∈ Finset.Iio i, charge i * charge j / ‖x i - x j‖) +
    (fixed.map fun n => charge i * n.1 / ‖x i - n.2‖).sum)) + nuclearRepulsion fixed
  Allowed ψ := ∀ i j, i ≠ j → label i = label j →
    ∀ x, ψ (x ∘ Equiv.swap i j) = if label i ∈ bosons then ψ x else -ψ x

noncomputable def lighter : Particles 8 :=
  moving 8
    (mass := ![1, 1, 1, 1, 1, 1, 1, 125612.7])
    (charge := ![-1, -1, -1, -1, -1, -1, -1, 31])
    (label := ![0, 0, 0, 0, 1, 1, 1, 2])
    (bosons := []) (fixed := [])

noncomputable def heavier : Particles 8 :=
  moving 8
    (mass := ![1, 1, 1, 1, 1, 1, 1, 129256.9])
    (charge := ![-1, -1, -1, -1, -1, -1, -1, 31])
    (label := ![0, 0, 0, 0, 1, 1, 1, 2])
    (bosons := []) (fixed := [])

noncomputable def quantity : ℝ :=
  lighter.groundEnergy - heavier.groundEnergy

def Claim (bound : ℝ) : Prop :=
  bound ≤ quantity
```

No numerical facts are assumed, so `Facts` below is just `True`.

## Proof

Comments that start with `-->` or `/->` are Lean's own output: what is new in the first goal and its hypotheses before the next tactic, apart from very long entries. In them, … is a subterm that hasn't changed since that goal or hypothesis was last shown.

```lean
-- Left out here: 1117 repetitive declarations (Config, unit, unitOf, …, add_spins).
section
open QM
noncomputable section
def SA (M:ℝ) := moving 8 ![1,1,1,1,1,1,1,M] ![-1,-1,-1,-1,-1,-1,-1,31] ![0,0,0,0,1,1,1,2] [] []
def SB (M:ℝ) := moving 8 ![M,1,1,1,1,1,1,1] ![31,-1,-1,-1,-1,-1,-1,-1] ![2,0,0,0,0,1,1,1] [] []
def WW : Config 7 → ℝ := coulomb [(31,0)]
lemma ww : Weight WW := (Mild.coulomb _).weight
lemma rel (S T:Particles 8) (σ:Equiv.Perm (Fin 8)) (m:∀i,T.mass (σ i)=S.mass i)
 (v:∀x,T.potential x=S.potential (x∘σ)) (a:∀f,S.Allowed f→T.Allowed fun x=>f (x∘σ)) :
 S.energy '' {f|S.IsState f} ⊆ T.energy '' {f|T.IsState f} := by
 rintro _ ⟨f,⟨b,c,d,e⟩,rfl⟩
 --> f : (Fin 8 → Space) → ℝ;  b : ContDiff ℝ (↑⊤) f;  c : HasCompactSupport f;  d : S.Allowed f
 --> e : ∫ (x : Fin 8 → Space), f x ^ 2 = 1  ⊢ S.energy f ∈ T.energy '' {f | T.IsState f}
 refine ⟨fun x=>f (x∘σ),⟨b.comp (contDiff_pi.2 fun i=>contDiff_apply ℝ Space (σ i)),?_,a f d,(integral_relabel σ (fun x=>f x^2)).trans e⟩,?_⟩
 --> ⊢ HasCompactSupport fun x => f (x ∘ ⇑σ)
 · exact c.comp_homeomorph (Homeomorph.piCongrLeft (Y:=fun _=>Space) σ).symm
 --> ⊢ (T.energy fun x => f (x ∘ ⇑σ)) = S.energy f
 unfold Particles.energy
 --> ⊢ ∫ (x : Fin 8 → Space), kinetic T.mass (fun x => f (x ∘ ⇑σ)) x + T.potential x * (fun x => f (x ∘ ⇑σ)) x ^ 2 = ∫ (x : Fin 8 → Space), kinetic S.mass f x + S.potential x * f x ^ 2
 symm
 --> ⊢ … = ∫ (x : Fin 8 → Space), kinetic T.mass (fun x => f (x ∘ ⇑σ)) x + T.potential x * (fun x => f (x ∘ ⇑σ)) x ^ 2
 rw [←integral_relabel σ]
 --> ⊢ ∫ (x : Config 8), kinetic S.mass f (x ∘ ⇑σ) + S.potential (x ∘ ⇑σ) * f (x ∘ ⇑σ) ^ 2 = …
 congr 1;ext x
 --> x : Config 8
 --> ⊢ kinetic S.mass f (x ∘ ⇑σ) + S.potential (x ∘ ⇑σ) * f (x ∘ ⇑σ) ^ 2 = kinetic T.mass (fun x => f (x ∘ ⇑σ)) x + T.potential x * (fun x => f (x ∘ ⇑σ)) x ^ 2
 rw [v];congr 1
 --> ⊢ kinetic S.mass f (x ∘ ⇑σ) = kinetic T.mass (fun x => f (x ∘ ⇑σ)) x
 unfold kinetic
 --> ⊢ ∑ i, ∑ k, (fderiv ℝ f (x ∘ ⇑σ)) (Pi.single i (EuclideanSpace.single k 1)) ^ 2 / (2 * S.mass i) = ∑ i, ∑ k, (fderiv ℝ (fun x => f (x ∘ ⇑σ)) x) (Pi.single i (EuclideanSpace.single k 1)) ^ 2 / (2 * T.mass i)
 symm
 --> ⊢ … = ∑ i, ∑ k, (fderiv ℝ f (x ∘ ⇑σ)) (Pi.single i (EuclideanSpace.single k 1)) ^ 2 / (2 * S.mass i)
 rw [←Equiv.sum_comp σ]
 --> ⊢ ∑ i, ∑ k, (fderiv ℝ (fun x => f (x ∘ ⇑σ)) x) (Pi.single (σ i) (EuclideanSpace.single k 1)) ^ 2 / (2 * T.mass (σ i)) = …
 refine Finset.sum_congr rfl fun i _=>Finset.sum_congr rfl fun k _=>?_
 --> i : Fin 8;  x✝¹ : i ∈ Finset.univ;  k : Fin 3;  x✝ : k ∈ Finset.univ
 --> ⊢ (fderiv ℝ (fun x => f (x ∘ ⇑σ)) x) (Pi.single (σ i) (EuclideanSpace.single k 1)) ^ 2 / (2 * T.mass (σ i)) = (fderiv ℝ f (x ∘ ⇑σ)) (Pi.single i (EuclideanSpace.single k 1)) ^ 2 / (2 * S.mass i)
 rw [m];congr 2
 --> ⊢ (fderiv ℝ (fun x => f (x ∘ ⇑σ)) x) (Pi.single (σ i) (EuclideanSpace.single k 1)) = (fderiv ℝ f (x ∘ ⇑σ)) (Pi.single i (EuclideanSpace.single k 1))
 exact pd_relabel σ i k x
lemma io {n} (i:Fin n) (f:Fin n→ℝ) : ∑j∈Finset.Iio i,f j=∑j,if j < i then f j else 0 := by
 rw [←Finset.sum_filter];congr 1;ext;simp
lemma ab (M) : (SA M).groundEnergy=(SB M).groundEnergy := by
 let σ:Equiv.Perm (Fin 8):=⟨![1,2,3,4,5,6,7,0],![7,0,1,2,3,4,5,6],by decide,by decide⟩
 have v (x:Config 8):(SB M).potential x=(SA M).potential (x∘σ) := by
  simp only [SA,SB,moving,io,Fin.sum_univ_eight]
  simp [σ,norm_sub_rev (x 0)]
  ring
 have w (s:Equiv.Perm (Fin 8)) (x:Config 8) (i j):(x∘Equiv.swap i j)∘s=(x∘s)∘Equiv.swap (s.symm i) (s.symm j) := by
  funext k;/-> k : Fin 8  ⊢ ((x ∘ ⇑(Equiv.swap i j)) ∘ ⇑s) k = ((x ∘ ⇑s) ∘ ⇑(Equiv.swap ((Equiv.symm s) i) ((Equiv.symm s) j))) k -/ simp [s.injective.map_swap]
 refine congrArg sInf (subset_antisymm (rel _ _ σ ?_ v ?_) (rel _ _ σ.symm ?_ ?_ ?_))
 --> ⊢ ∀ (i : Fin 8), (SB M).mass (σ i) = (SA M).mass i
 · intro i;/-> i : Fin 8 -/ fin_cases i <;> rfl
 --> ⊢ ∀ (f : (Fin 8 → Space) → ℝ), (SA M).Allowed f → (SB M).Allowed fun x => f (x ∘ ⇑σ)
 · intro f h i j n l x
   --> f : (Fin 8 → Space) → ℝ;  h : (SA M).Allowed f;  i j : Fin 8;  n : i ≠ j
   --> l : ![2, 0, 0, 0, 0, 1, 1, 1] i = ![2, 0, 0, 0, 0, 1, 1, 1] j;  x : Fin 8 → Space
   --> ⊢ (fun x => f (x ∘ ⇑σ)) (x ∘ ⇑(Equiv.swap i j)) = if ![2, 0, 0, 0, 0, 1, 1, 1] i ∈ [] then (fun x => f (x ∘ ⇑σ)) x else -(fun x => f (x ∘ ⇑σ)) x
   beta_reduce;rw [w]
   --> ⊢ f ((x ∘ ⇑σ) ∘ ⇑(Equiv.swap ((Equiv.symm σ) i) ((Equiv.symm σ) j))) = if ![2, 0, 0, 0, 0, 1, 1, 1] i ∈ [] then f (x ∘ ⇑σ) else -f (x ∘ ⇑σ)
   exact h _ _ (by simpa using n) (by clear n;revert i j;decide) _
 --> ⊢ ∀ (i : Fin 8), (SA M).mass ((Equiv.symm σ) i) = (SB M).mass i
 · intro i;fin_cases i <;> rfl
 --> ⊢ ∀ (x : Fin 8 → Space), (SA M).potential x = (SB M).potential (x ∘ ⇑(Equiv.symm σ))
 · intro x;rw [v];/-> x : Fin 8 → Space  ⊢ (SA M).potential x = (SA M).potential ((x ∘ ⇑(Equiv.symm σ)) ∘ ⇑σ) -/ simp [Function.comp_def]
 --> ⊢ ∀ (f : (Fin 8 → Space) → ℝ), (SB M).Allowed f → (SA M).Allowed fun x => f (x ∘ ⇑(Equiv.symm σ))
 · intro f h i j n l x
   --> f : (Fin 8 → Space) → ℝ;  h : (SB M).Allowed f;  i j : Fin 8;  n : i ≠ j
   --> l : ![0, 0, 0, 0, 1, 1, 1, 2] i = ![0, 0, 0, 0, 1, 1, 1, 2] j;  x : Fin 8 → Space
   --> ⊢ (fun x => f (x ∘ ⇑(Equiv.symm σ))) (x ∘ ⇑(Equiv.swap i j)) = if ![0, 0, 0, 0, 1, 1, 1, 2] i ∈ [] then (fun x => f (x ∘ ⇑(Equiv.symm σ))) x else -(fun x => f (x ∘ ⇑(Equiv.symm σ))) x
   beta_reduce;rw [w]
   --> ⊢ f ((x ∘ ⇑(Equiv.symm σ)) ∘ ⇑(Equiv.swap ((Equiv.symm σ).symm i) ((Equiv.symm σ).symm j))) = if ![0, 0, 0, 0, 1, 1, 1, 2] i ∈ [] then f (x ∘ ⇑(Equiv.symm σ)) else -f (x ∘ ⇑(Equiv.symm σ))
   exact h _ _ (by simpa using n) (by clear n;revert i j;decide) _
lemma pot (M x) : (SB M).potential x=WW (internal x) := by
 simp only [SB,WW,coulomb,moving,io,Fin.sum_univ_eight,Fin.sum_univ_seven]
 simp [internal,nuclearRepulsion]
 ring
lemma mp {M:ℝ} (h:0<M) (i) : 0<(SB M).mass i := by fin_cases i <;> simp [SB,moving,h]
lemma rg {M:ℝ} (h:0<M) : Regular (SB M) := by
 refine Mild.regular ?_ (mp h) (sector_labels _ _)
 --> ⊢ Mild (SB M).potential
 simp only [SB,moving,List.map_nil,List.sum_nil]
 --> ⊢ Mild fun x => ∑ x_1, (∑ j < x_1, ![31, -1, -1, -1, -1, -1, -1, -1] x_1 * ![31, -1, -1, -1, -1, -1, -1, -1] j / ‖x x_1 - x j‖ + 0) + nuclearRepulsion []
 fun_prop
def KK (M:ℝ) (u:Config 7→ℝ) := ∫x,internalKinetic (SB M).mass u x
lemma ik (M) (u:Config 7→ℝ) (x) : internalKinetic (SB M).mass u x=∑k,((∑a,pd (unitOf a k) u x)^2/(2*M)+(∑a,pd (unitOf a k) u x^2)/2) := by
 have (a:Fin 7):(SB M).mass a.succ=1 := by fin_cases a <;> rfl
 simp only [internalKinetic,this,mul_one,Finset.sum_div];/-> ⊢ ∑ x_1, ((∑ a, pd (unitOf a x_1) u x) ^ 2 / (2 * (SB M).mass 0) + ∑ x_2, pd (unitOf x_2 x_1) u x ^ 2 / 2) = ∑ x_1, ((∑ a, pd (unitOf a x_1) u x) ^ 2 / (2 * M) + ∑ i, pd (unitOf i x_1) u x ^ 2 / 2) -/ rfl
lemma ti {u:Config 7→ℝ} (h:Test u) : Integrable u := h.continuous.integrable_of_hasCompactSupport h.compact
lemma ki (M) {u:Config 7→ℝ} (h:Test u) : Integrable (internalKinetic (SB M).mass u) := by
 apply ti;unfold internalKinetic;/-> ⊢ Test fun y => ∑ k, ((∑ a, pd (unitOf a k) u y) ^ 2 / (2 * (SB M).mass 0) + ∑ a, pd (unitOf a k) u y ^ 2 / (2 * (SB M).mass a.succ)) -/ fun_prop
lemma wi {u W:Config 7→ℝ} (h:Test u) (w:Weight W) : Integrable fun x=>W x*u x^2 := (w.mul_rapid (h.pow 2).trial.rapid).integrable
lemma sw (x:Config 8) (i j:Fin 7) : internal (x∘Equiv.swap i.succ j.succ)=internal x∘Equiv.swap i j := by
 funext k
 --> k : Fin 7  ⊢ internal (x ∘ ⇑(Equiv.swap i.succ j.succ)) k = (internal x ∘ ⇑(Equiv.swap i j)) k
 simp only [internal,Function.comp,(Fin.succ_injective 7).swap_apply,Equiv.swap_apply_of_ne_of_ne (Fin.succ_ne_zero i).symm (Fin.succ_ne_zero j).symm]
lemma lo {M e:ℝ} (m:0<M) (h:∀u,Test u→Pauli 4 u→e*∫x,u x^2≤KK M u+∫x,WW x*u x^2) : e≤(SB M).groundEnergy := by
 refine (rg m).le_groundEnergy_iff.2 fun f t a=>le_energy_of_internal (mp m) ww (pot M) t fun u X b c=>?_
 --> f : (Fin 8 → Space) → ℝ;  t : Test f;  a : (SB M).Allowed f;  u : Config 7 → ℝ;  X : Space
 --> b : Test u
 --> c : ∀ (x : Config (7 + 1)), u (internal x) = f fun i => x i + (X - massCentre (SB M).mass x)
 --> ⊢ e * ∫ (y : Config 7), u y ^ 2 ≤ ∫ (y : Config 7), internalKinetic (SB M).mass u y + WW y * u y ^ 2
 rw [integral_add (ki M b) (wi b ww)]
 --> ⊢ e * ∫ (y : Config 7), u y ^ 2 ≤ (∫ (a : Config 7), internalKinetic (SB M).mass u a) + ∫ (a : Config 7), WW a * u a ^ 2
 refine h u b fun i j n l y=>?_
 --> i j : Fin 7;  n : i ≠ j;  l : ↑i < 4 ↔ ↑j < 4;  y : Fin 7 → Space  ⊢ u (y ∘ ⇑(Equiv.swap i j)) = -u y
 obtain ⟨x,rfl⟩:∃x:Config 8,internal x=y := ⟨Fin.cons 0 y,by funext k;/-> k : Fin 7  ⊢ internal (Fin.cons 0 y) k = y k -/ simp [internal]⟩
 --> ⊢ u (internal x ∘ ⇑(Equiv.swap i j)) = -u (internal x)
 have o (a:Fin 7):(SB M).mass a.succ=1 := by fin_cases a <;> rfl
 have z:massCentre (SB M).mass (x∘Equiv.swap i.succ j.succ)=massCentre (SB M).mass x := by
  refine Fintype.sum_equiv (Equiv.swap i.succ j.succ) _ _ fun k=>?_
  --> k : Fin (7 + 1)
  --> ⊢ ((SB M).mass k / ∑ j, (SB M).mass j) • (x ∘ ⇑(Equiv.swap i.succ j.succ)) k = ((SB M).mass ((Equiv.swap i.succ j.succ) k) / ∑ j, (SB M).mass j) • x ((Equiv.swap i.succ j.succ) k)
  rw [Equiv.apply_swap_eq_self ((o i).trans (o j).symm)];/-> ⊢ … = ((SB M).mass k / ∑ j, (SB M).mass j) • x ((Equiv.swap i.succ j.succ) k) -/ rfl
 rw [←sw,c,c,z]
 --> ⊢ (f fun i_1 => (x ∘ ⇑(Equiv.swap i.succ j.succ)) i_1 + (X - massCentre (SB M).mass x)) = -f fun i => x i + (X - massCentre (SB M).mass x)
 exact a i.succ j.succ (by simpa using n) (by clear z n;revert i j;decide) (fun k=>x k+(X-massCentre (SB M).mass x))
lemma hi {M:ℝ} (m:0<M) {u} (t:Test u) (p:Pauli 4 u) : (SB M).groundEnergy*∫x,u x^2≤KK M u+∫x,WW x*u x^2 := by
 have H (c:Space→ℝ) (h:Test c) : (SB M).groundEnergy*((∫x,c x^2)*∫x,u x^2)≤(∫x,gradSq c x)/(2*∑i,(SB M).mass i)*(∫x,u x^2)+(∫x,c x^2)*(KK M u+∫x,WW x*u x^2) := by
  obtain ⟨_,a,b⟩:=trial_internal (mp m) ww (pot M) h.trial t.trial
  --> left✝ : Trial fun x => c (massCentre (SB M).mass x) * u (internal x)
  --> a : ∫ (x : Config (7 + 1)), (c (massCentre (SB M).mass x) * u (internal x)) ^ 2 = (∫ (X : Space), c X ^ 2) * ∫ (y : Config 7), u y ^ 2
  --> b : ((SB M).energy fun x => c (massCentre (SB M).mass x) * u (internal x)) = ((∫ (X : Space), gradSq c X) / (2 * ∑ i, (SB M).mass i) * ∫ (y : Config 7), u y ^ 2) + (∫ (X : Space), c X ^ 2) * ∫ (y : Config 7), internalKinetic (SB M).mass u y + WW y * u y ^ 2
  rw [integral_add (ki M t) (wi t ww)] at b
  --> b : … = … + (∫ (X : Space), c X ^ 2) * ((∫ (a : Config 7), internalKinetic (SB M).mass u a) + ∫ (a : Config 7), WW a * u a ^ 2)
  rw [KK,←a,←b]
  --> ⊢ (SB M).groundEnergy * ∫ (x : Config (7 + 1)), (c (massCentre (SB M).mass x) * u (internal x)) ^ 2 ≤ (SB M).energy fun x => c (massCentre (SB M).mass x) * u (internal x)
  apply (rg m).le_groundEnergy_iff.1 le_rfl
  --> ⊢ Test fun x => c (massCentre (SB M).mass x) * u (internal x)
  · have k:HasCompactSupport fun z:Space×Config 7=>c z.1*u z.2 := by
     refine HasCompactSupport.intro (IsCompact.prod h.compact t.compact) fun z n=>?_
     --> z : Space × Config 7;  n : z ∉ tsupport c ×ˢ tsupport u  ⊢ c z.1 * u z.2 = 0
     by_contra q
     --> q : ¬c z.1 * u z.2 = 0  ⊢ False
     exact n ⟨subset_tsupport _ (left_ne_zero_of_mul q),subset_tsupport _ (right_ne_zero_of_mul q)⟩
    exact ⟨((h.smooth.comp contDiff_fst).mul (t.smooth.comp contDiff_snd)).comp (Motion.split (mp m)).contDiff,k.comp_homeomorph (Motion.split (mp m)).toHomeomorph⟩
  --> ⊢ (SB M).Allowed fun x => c (massCentre (SB M).mass x) * u (internal x)
  intro i j n l x
  --> i j : Fin 8;  n : i ≠ j;  l : ![2, 0, 0, 0, 0, 1, 1, 1] i = ![2, 0, 0, 0, 0, 1, 1, 1] j
  --> x : Fin 8 → Space
  --> ⊢ (fun x => …) (x ∘ ⇑(Equiv.swap i j)) = if ![2, 0, 0, 0, 0, 1, 1, 1] i ∈ [] then (fun x => c (massCentre (SB M).mass x) * u (internal x)) x else -(fun x => c (massCentre (SB M).mass x) * u (internal x)) x
  obtain ⟨i,j,rfl,rfl,q,r⟩:∃a b:Fin 7,i=a.succ∧j=b.succ∧a≠b∧(a.val<4↔b.val<4) := by revert i j;/-> ⊢ ∀ (i j : Fin 8), i ≠ j → ![2, 0, 0, 0, 0, 1, 1, 1] i = ![2, 0, 0, 0, 0, 1, 1, 1] j → … -/ decide
  --> ⊢ … (x ∘ ⇑(Equiv.swap i.succ j.succ)) = if ![2, 0, 0, 0, 0, 1, 1, 1] i.succ ∈ [] then … else …
  have o (a:Fin 7):(SB M).mass a.succ=1 := by fin_cases a <;> rfl
  have z:massCentre (SB M).mass (x∘Equiv.swap i.succ j.succ)=massCentre (SB M).mass x := by
   refine Fintype.sum_equiv (Equiv.swap i.succ j.succ) _ _ fun k=>?_
   --> k : Fin (7 + 1)
   --> ⊢ ((SB M).mass k / ∑ j, (SB M).mass j) • (x ∘ ⇑(Equiv.swap i.succ j.succ)) k = ((SB M).mass ((Equiv.swap i.succ j.succ) k) / ∑ j, (SB M).mass j) • x ((Equiv.swap i.succ j.succ) k)
   rw [Equiv.apply_swap_eq_self ((o i).trans (o j).symm)];rfl
  simp [z,sw,p i j q r]
 let b:ContDiffBump (0:Space):=⟨1,2,one_pos,one_lt_two⟩
 obtain ⟨c,h,z⟩:∃c:Space→ℝ,Test c∧c 0=1:=⟨b,⟨b.contDiff,b.hasCompactSupport⟩,b.one_of_mem_closedBall (by simp [b])⟩
 have P:0<∫x,c x^2:=(h.pow 2).continuous.integral_pos_of_hasCompactSupport_nonneg_nonzero (x:=0) (h.pow 2).compact (fun x=>sq_nonneg _) (by simp [z])
 generalize KK M u+∫x,WW x*u x^2=Q at *
 --> Q : ℝ;  H : ∀ (c : Space → ℝ), Test c → … ≤ … + (∫ (x : Space), c x ^ 2) * Q
 --> ⊢ (SB M).groundEnergy * ∫ (x : Fin 7 → Space), u x ^ 2 ≤ Q
 let F (s:ℝ):=s^2*((∫x,gradSq c x)/(2*∑i,(SB M).mass i)*∫x,u x^2)+(∫x,c x^2)*Q
 have C:Continuous F:=by fun_prop
 have:(SB M).groundEnergy*((∫x,c x^2)*∫x,u x^2)≤F 0 := by
  refine ge_of_tendsto (C.continuousWithinAt (s:=Set.Ioi 0)) (eventually_nhdsWithin_of_forall fun s (k:0<s)=>?_)
  --> s : ℝ;  k : 0 < s
  --> ⊢ (SB M).groundEnergy * ((∫ (x : Space), c x ^ 2) * ∫ (x : Fin 7 → Space), u x ^ 2) ≤ F s
  have S:=similarity₁ (.refl ℝ Space) 0 k
  --> S : ∀ (f : Space → ℝ), ∫ (y : Space), f (s • (LinearIsometryEquiv.refl ℝ Space) y + 0) = (∫ (y : Space), f y) / s ^ 3 ∧ (Test f → Test fun y => f (s • (LinearIsometryEquiv.refl ℝ Space) y + 0)) ∧ ∀ (y : Space), gradSq (fun y => f (s • (LinearIsometryEquiv.refl ℝ Space) y + 0)) y = s ^ 2 * gradSq f (s • (LinearIsometryEquiv.refl ℝ Space) y + 0)
  have A:=H _ ((S c).2.1 h)
  --> A : (SB M).groundEnergy * ((∫ (x : Space), c (s • (LinearIsometryEquiv.refl ℝ Space) x + 0) ^ 2) * ∫ (x : Fin 7 → Space), u x ^ 2) ≤ ((∫ (x : Space), gradSq (fun y => c (s • (LinearIsometryEquiv.refl ℝ Space) y + 0)) x) / (2 * ∑ i, (SB M).mass i) * ∫ (x : Fin 7 → Space), u x ^ 2) + (∫ (x : Space), c (s • (LinearIsometryEquiv.refl ℝ Space) x + 0) ^ 2) * Q
  simp only [(S c).2.2,integral_const_mul,(S (gradSq c)).1,(S fun x=>c x^2).1] at A
  --> A : (SB M).groundEnergy * ((∫ (y : Space), c y ^ 2) / s ^ 3 * ∫ (x : Fin 7 → Space), u x ^ 2) ≤ (s ^ 2 * ((∫ (y : Space), gradSq c y) / s ^ 3) / (2 * ∑ i, (SB M).mass i) * ∫ (x : Fin 7 → Space), u x ^ 2) + (∫ (y : Space), c y ^ 2) / s ^ 3 * Q
  rw [←div_le_div_iff_of_pos_right (pow_pos k 3)]
  --> ⊢ (SB M).groundEnergy * ((∫ (x : Space), c x ^ 2) * ∫ (x : Fin 7 → Space), u x ^ 2) / s ^ 3 ≤ F s / s ^ 3
  simp only [F];/-> ⊢ … ≤ (s ^ 2 * ((∫ (x : Space), gradSq c x) / (2 * ∑ i, (SB M).mass i) * ∫ (x : Fin 7 → Space), u x ^ 2) + (∫ (x : Space), c x ^ 2) * Q) / s ^ 3 -/ linear_combination A
 apply le_of_mul_le_mul_left _ P
 --> ⊢ (∫ (x : Space), c x ^ 2) * ((SB M).groundEnergy * ∫ (x : Fin 7 → Space), u x ^ 2) ≤ (∫ (x : Space), c x ^ 2) * Q
 simp only [F] at this;/-> this : … ≤ 0 ^ 2 * ((∫ (x : Space), gradSq c x) / (2 * ∑ i, (SB M).mass i) * ∫ (x : Fin 7 → Space), u x ^ 2) + (∫ (x : Space), c x ^ 2) * Q -/ linarith
lemma sc {M s:ℝ} (m:0<M) (k:0<s) {u} (t:Test u) (p:Pauli 4 u) : (SB M).groundEnergy*∫x,u x^2≤ s^2*KK M u+s*∫x,WW x*u x^2 := by
 have S:=similarity (N:=7) (.refl ℝ Space) 0 k
 simp only [add_zero] at S
 --> S : ∀ (ψ : Config 7 → ℝ), (∫ (x : Config 7), ψ fun i => s • (LinearIsometryEquiv.refl ℝ Space) (x i)) = (∫ (x : Config 7), ψ x) / s ^ (7 * 3) ∧ (Test ψ → Test fun x => ψ fun i => s • (LinearIsometryEquiv.refl ℝ Space) (x i)) ∧ ∀ (j : Fin 7) (x : Config 7), gradSqOf j (fun x => ψ fun i => s • (LinearIsometryEquiv.refl ℝ Space) (x i)) x = s ^ 2 * gradSqOf j ψ fun i => s • (LinearIsometryEquiv.refl ℝ Space) (x i)
 have I (f:Config 7→ℝ):∫x,f (s • x)=(∫x,f x)/s^21:=(S f).1
 have A:=hi m (u:=fun x=>u (s • x)) ((S u).2.1 t) (fun i j a b x=>p i j a b (s • x))
 --> A : (SB M).groundEnergy * ∫ (x : Fin 7 → Space), u (s • x) ^ 2 ≤ (KK M fun x => u (s • x)) + ∫ (x : Config 7), WW x * u (s • x) ^ 2
 have d (v x):pd v (fun x=>u (s • x)) x=s*pd v u (s • x):=by simp [pd,fderiv_comp_smul]
 have e (x):internalKinetic (SB M).mass (fun x=>u (s • x)) x=s^2*internalKinetic (SB M).mass u (s • x):=by
  simp only [ik,d,mul_pow,←Finset.mul_sum,Fin.sum_univ_three];ring
 have w (x):WW x*u (s • x)^2=s*(WW (s • x)*u (s • x)^2):=by
  rw [←mul_assoc];congr 1
  --> ⊢ WW x = s * WW (s • x)
  have q (a b:ℝ):s*(a/(s*b))=a/b:=by rw [←mul_div_assoc,mul_div_mul_left _ _ k.ne']
  simp only [WW,coulomb,List.map_cons,List.map_nil,List.sum_singleton,sub_zero,Pi.smul_apply,←smul_sub,norm_smul,Real.norm_of_nonneg k.le,Finset.mul_sum,mul_sub,q]
 simp only [KK,e,w,integral_const_mul] at A
 --> A : … ≤ (s ^ 2 * ∫ (a : Config 7), internalKinetic (SB M).mass u (s • a)) + s * ∫ (a : Config 7), WW (s • a) * u (s • a) ^ 2
 rw [I (fun x=>u x^2),I (fun x=>WW x*u x^2),I] at A
 --> A : (SB M).groundEnergy * ((∫ (x : Config 7), u x ^ 2) / s ^ 21) ≤ s ^ 2 * ((∫ (x : Config 7), internalKinetic (SB M).mass u x) / s ^ 21) + s * ((∫ (x : Config 7), WW x * u x ^ 2) / s ^ 21)
 rw [←div_le_div_iff_of_pos_right (pow_pos k 21),KK]
 --> ⊢ ((SB M).groundEnergy * ∫ (x : Fin 7 → Space), u x ^ 2) / s ^ 21 ≤ ((s ^ 2 * ∫ (x : Config 7), internalKinetic (SB M).mass u x) + …) / s ^ 21
 linear_combination A
lemma bt {M:ℝ} (m:0<M) : -1561.625≤(SB M).groundEnergy := by
 refine lo m fun u t p=>?_
 --> u : (Fin 7 → Space) → ℝ;  t : Test u;  p : Pauli 4 u
 --> ⊢ -1561.625 * ∫ (x : Fin 7 → Space), u x ^ 2 ≤ KK M u + ∫ (x : Config 7), WW x * u x ^ 2
 have z:(0:ℝ)<31:=by norm_num
 have e:hydrogenShells 1={(0,0,0)}:=by decide
 have q:(0,0,0)∈hydrogenShells 1:=by decide
 have n:=hydrogenState_orthonormal z q q
 --> n : ∫ (x : Space), hydrogenState 31 (0, 0, 0) x * hydrogenState 31 (0, 0, 0) x = if (0, 0, 0) = (0, 0, 0) then 1 else 0
 simp only [←sq,if_true] at n
 --> n : ∫ (x : Space), hydrogenState 31 (0, 0, 0) x ^ 2 = 1
 have F (s):=filling_squares (t:={()}) (w:=fun _=>2883/8) (f:=fun _=>hydrogenState 31 (0,0,0)) (v:=fun x=> -31/‖x-0‖) (e:= -961/8) s (by norm_num) p t (by fun_prop) (fun _ _=>(trial_hydrogenState z q).rapid) (by norm_num) (fun f h=>by
  --> s : ℕ;  f : Space → ℝ;  h : Test f
  --> ⊢ -961 / 8 * ∫ (y : Space), f y ^ 2 ≤ form₁ (fun x => -31 / ‖x - 0‖) f f + ∑ a ∈ {()}, 2883 / 8 * (∫ (y : Space), hydrogenState 31 (0, 0, 0) y * f y) ^ 2
  have:=hydrogen_shells z 0 1 h
  --> this : (bohrLevel 31 1 * ∫ (x : Space), f x ^ 2) - ∑ q ∈ hydrogenShells 1, (bohrLevel 31 1 - bohrLevel 31 (q.2.2 + q.1)) * (∫ (x : Space), hydrogenState 31 q (x - 0) * f x) ^ 2 ≤ form₁ (fun x => -31 / ‖x - 0‖) f f
  norm_num [e,bohrLevel] at this ⊢
  --> this : -(961 / 8 * ∫ (x : Space), f x ^ 2) ≤ form₁ (fun x => -31 / ‖x‖) f f + 2883 / 8 * (∫ (x : Space), hydrogenState 31 (0, 0, 0) x * f x) ^ 2
  --> ⊢ -(961 / 8 * ∫ (y : Space), f y ^ 2) ≤ form₁ (fun x => -31 / ‖x‖) f f + …
  linarith)
 --> F : ∀ (s : ℕ), (↑(spinCount 7 4 s) * (-961 / 8) - ∑ a ∈ {()}, 2883 / 8 * ∫ (y : Space), hydrogenState 31 (0, 0, 0) y ^ 2) * ∫ (x : Config 7), u x ^ 2 ≤ ∑ i with spin 4 i = s, ((∫ (x : Config 7), gradSqOf i u x) / 2 + ∫ (x : Config 7), -31 / ‖x i - 0‖ * u x ^ 2)
 have A:=add_spins (F 0) (F 1)
 --> A : ((↑(spinCount 7 4 0) * (-961 / 8) - ∑ a ∈ {()}, 2883 / 8 * ∫ (y : Space), hydrogenState 31 (0, 0, 0) y ^ 2) * ∫ (x : Config 7), u x ^ 2) + (↑(spinCount 7 4 1) * (-961 / 8) - ∑ a ∈ {()}, 2883 / 8 * ∫ (y : Space), hydrogenState 31 (0, 0, 0) y ^ 2) * ∫ (x : Config 7), u x ^ 2 ≤ ∑ i, ((∫ (x : Config 7), gradSqOf i u x) / 2 + ∫ (x : Config 7), -31 / ‖x i - 0‖ * u x ^ 2)
 simp only [n,Finset.sum_singleton,Finset.sum_add_distrib] at A
 --> A : ((↑(spinCount 7 4 0) * (-961 / 8) - 2883 / 8 * 1) * ∫ (x : Config 7), u x ^ 2) + (↑(spinCount 7 4 1) * (-961 / 8) - 2883 / 8 * 1) * ∫ (x : Config 7), u x ^ 2 ≤ ∑ x, (∫ (x_1 : Config 7), gradSqOf x u x_1) / 2 + ∑ x, ∫ (x_1 : Config 7), -31 / ‖x_1 x - 0‖ * u x_1 ^ 2
 have w (i:Fin 7):=wi t (W:=fun x=> -31/‖x i-0‖) (by fun_prop)
 --> w : ∀ (i : Fin 7), Integrable (fun x => -31 / ‖x i - 0‖ * u x ^ 2) volume
 have B:∑i,∫x:Config 7,-31/‖x i-0‖*u x^2≤∫x,WW x*u x^2:=by
  rw [←integral_finset_sum _ fun i _=>w i]
  --> ⊢ ∫ (a : Config 7), ∑ i, -31 / ‖a i - 0‖ * u a ^ 2 ≤ ∫ (x : Config 7), WW x * u x ^ 2
  refine integral_mono (integrable_finset_sum _ fun i _=>w i) (wi t ww) fun x=>?_
  --> x : Config 7  ⊢ ∑ i, -31 / ‖x i - 0‖ * u x ^ 2 ≤ WW x * u x ^ 2
  simp only [WW,coulomb,Finset.sum_mul]
  --> ⊢ ∑ i, -31 / ‖x i - 0‖ * u x ^ 2 ≤ ∑ i, (∑ j < i, 1 / ‖x i - x j‖ - (List.map (fun n => n.1 / ‖x i - n.2‖) [(31, 0)]).sum) * u x ^ 2
  gcongr with i
  --> i : Fin 7;  a✝ : i ∈ Finset.univ
  --> ⊢ -31 / ‖x i - 0‖ ≤ ∑ j < i, 1 / ‖x i - x j‖ - (List.map (fun n => n.1 / ‖x i - n.2‖) [(31, 0)]).sum
  simp [neg_div];/-> ⊢ 0 ≤ ∑ x_1 < i, ‖x i - x x_1‖⁻¹ -/ positivity
 have C:∑i,(∫x,gradSqOf i u x)/2≤KK M u:=by
  rw [←Finset.sum_div,←integral_finset_sum _ fun i _=>ti (t.gradSqOf i),←integral_div]
  --> ⊢ ∫ (a : Config 7), (∑ i, gradSqOf i u a) / 2 ≤ KK M u
  refine integral_mono (ti (by fun_prop)) (ki M t) fun x=>?_
  --> x : Config 7  ⊢ (∑ i, gradSqOf i u x) / 2 ≤ internalKinetic (SB M).mass u x
  simp only [ik,gradSqOf]
  --> ⊢ (∑ i, ∑ k, pd (unitOf i k) u x ^ 2) / 2 ≤ ∑ k, ((∑ a, pd (unitOf a k) u x) ^ 2 / (2 * M) + (∑ a, pd (unitOf a k) u x ^ 2) / 2)
  rw [Finset.sum_comm,Finset.sum_div]
  --> ⊢ ∑ i, (∑ x_1, pd (unitOf x_1 i) u x ^ 2) / 2 ≤ …
  exact Finset.sum_le_sum fun k _=>le_add_of_nonneg_left (by positivity)
 refine le_trans ?_ (A.trans (add_le_add C B))
 --> ⊢ … ≤ ((↑(spinCount 7 4 0) * (-961 / 8) - 2883 / 8 * 1) * ∫ (x : Config 7), u x ^ 2) + (↑(spinCount 7 4 1) * (-961 / 8) - 2883 / 8 * 1) * ∫ (x : Config 7), u x ^ 2
 norm_num [spinCount];/-> ⊢ (2883 / 4 * ∫ (x : Config 7), u x ^ 2) + 6727 / 8 * ∫ (x : Config 7), u x ^ 2 ≤ 12493 / 8 * ∫ (x : Fin 7 → Space), u x ^ 2 -/ linarith
theorem main : Facts → Claim (0) ∧ ¬Claim (0.00245342) := by
 intro _
 --> a✝ : Facts
 have q:quantity=(SB 125612.7).groundEnergy-(SB 129256.9).groundEnergy:=by rw [←ab,←ab];/-> ⊢ quantity = (SA 125612.7).groundEnergy - (SA 129256.9).groundEnergy -/ rfl
 have l:(0:ℝ)<125612.7:=by norm_num
 have h:(0:ℝ)<129256.9:=by norm_num
 have A:(SB 129256.9).groundEnergy≤(SB 125612.7).groundEnergy:=lo l fun u t p=>by
  --> u : (Fin 7 → Space) → ℝ;  t : Test u;  p : Pauli 4 u
  --> ⊢ (SB 129256.9).groundEnergy * ∫ (x : Fin 7 → Space), u x ^ 2 ≤ KK 125612.7 u + ∫ (x : Config 7), WW x * u x ^ 2
  refine (hi h t p).trans (add_le_add (integral_mono (ki _ t) (ki _ t) fun x=>?_) le_rfl)
  --> x : Config 7  ⊢ internalKinetic (SB 129256.9).mass u x ≤ internalKinetic (SB 125612.7).mass u x
  simp only [ik];gcongr;/-> k : Fin 3;  a✝ : k ∈ Finset.univ  ⊢ 125612.7 ≤ 129256.9 -/ norm_num
 have B:1.00000157106*(SB 125612.7).groundEnergy≤(SB 129256.9).groundEnergy:=lo h fun u t p=>by
  --> u : (Fin 7 → Space) → ℝ;  t : Test u;  p : Pauli 4 u
  --> ⊢ 1.00000157106 * (SB 125612.7).groundEnergy * ∫ (x : Fin 7 → Space), u x ^ 2 ≤ KK 129256.9 u + ∫ (x : Config 7), WW x * u x ^ 2
  have a:=sc (s:=1/1.00000157106) l (by norm_num) t p
  --> a : (SB 125612.7).groundEnergy * ∫ (x : Fin 7 → Space), u x ^ 2 ≤ (1 / 1.00000157106) ^ 2 * KK 125612.7 u + 1 / 1.00000157106 * ∫ (x : Config 7), WW x * u x ^ 2
  have b:KK 125612.7 u≤1.00000157106*KK 129256.9 u:=by
   rw [KK,KK,←integral_const_mul]
   --> ⊢ ∫ (x : Config 7), internalKinetic (SB 125612.7).mass u x ≤ ∫ (a : Config 7), 1.00000157106 * internalKinetic (SB 129256.9).mass u a
   refine integral_mono (ki _ t) ((ki _ t).const_mul _) fun x=>?_
   --> x : Config 7
   --> ⊢ internalKinetic (SB 125612.7).mass u x ≤ 1.00000157106 * internalKinetic (SB 129256.9).mass u x
   simp only [ik];rw [Finset.mul_sum]
   --> ⊢ ∑ k, ((∑ a, pd (unitOf a k) u x) ^ 2 / (2 * 125612.7) + (∑ a, pd (unitOf a k) u x ^ 2) / 2) ≤ ∑ i, 1.00000157106 * ((∑ a, pd (unitOf a i) u x) ^ 2 / (2 * 129256.9) + (∑ a, pd (unitOf a i) u x ^ 2) / 2)
   refine Finset.sum_le_sum fun k _=>?_
   --> k : Fin 3;  x✝ : k ∈ Finset.univ
   --> ⊢ … + (∑ a, pd (unitOf a k) u x ^ 2) / 2 ≤ 1.00000157106 * ((∑ a, pd (unitOf a k) u x) ^ 2 / (2 * 129256.9) + (∑ a, pd (unitOf a k) u x ^ 2) / 2)
   have c:=sq_sum_le_card_mul_sum_sq (s:=Finset.univ) (f:=fun a=>pd (unitOf a k) u x)
   --> c : (∑ i, pd (unitOf i k) u x) ^ 2 ≤ ↑Finset.univ.card * ∑ i, pd (unitOf i k) u x ^ 2
   norm_num at c ⊢
   --> c : (∑ i, pd (unitOf i k) u x) ^ 2 ≤ 7 * ∑ i, pd (unitOf i k) u x ^ 2
   --> ⊢ (∑ a, pd (unitOf a k) u x) ^ 2 / (1256127 / 5) + (∑ a, pd (unitOf a k) u x ^ 2) / 2 ≤ 50000078553 / 50000000000 * ((∑ a, pd (unitOf a k) u x) ^ 2 / (1292569 / 5) + (∑ a, pd (unitOf a k) u x ^ 2) / 2)
   linarith [sq_nonneg (∑a,pd (unitOf a k) u x)]
  norm_num at a b ⊢;linarith
 have:=bt l
 --> this : -1561.625 ≤ (SB 125612.7).groundEnergy
 unfold Claim
 --> ⊢ 0 ≤ quantity ∧ ¬245342e-8 ≤ quantity
 constructor <;> linarith
end
end
```
